# Entropy of an ice model with sources and sinks on the cubic lattice: an upper bound proved in Lean

## Problem

Each bond of the cubic lattice carries an arrow. At each site, either three arrows point out and three in, or all six point out, or all six point in. (These are the nowhere-zero flows modulo 3.) Take the 3L³ bonds that go in a positive direction from a site of an L by L by L cube, and let N(L) be the number of ways to put arrows on them so that the rule holds at each site whose six bonds are all among them. The number is the entropy per site: the limit of log N(L) / L³, with the natural logarithm.

## Result

The exact value is at most 1.01182539809857976755117492958146200392020723. This result is probabilistic: some of the numerical facts use random numbers, and the proof shows that the chance of a false bound passing is at most 10⁻⁹.

## The claim in Lean 4

```lean
import Mathlib

namespace Problem

noncomputable section

abbrev Site := Fin 3 → ℤ

def cube (L : ℕ) : Finset Site := Fintype.piFinset fun _ => Finset.Ico (0 : ℤ) L

/-- The bond `(x, i)` joins `x` to `x + Pi.single i 1`. Its arrow leaves `x` if the bond is in `S`,
and enters `x` otherwise. -/
def arrowsOut (S : Finset (Site × Fin 3)) (x : Site) : ℕ :=
  ∑ i : Fin 3, ((if (x, i) ∈ S then 1 else 0) + (if (x - Pi.single i 1, i) ∈ S then 0 else 1))

/-- The rule holds at each site whose six bonds are all in `cube L ×ˢ Finset.univ`. -/
def count (L : ℕ) : ℕ :=
  Nat.card {S : Finset (Site × Fin 3) // S ⊆ cube L ×ˢ Finset.univ ∧
    ∀ x ∈ cube L, (∀ i, 0 < x i) → 3 ∣ arrowsOut S x}

end

end Problem

noncomputable def value : ℝ :=
  Filter.limsup (fun L : ℕ => Real.log (Problem.count L) / (L : ℝ) ^ 3) Filter.atTop

def Lower (b : ℝ) : Prop := b ≤ value

def Upper (b : ℝ) : Prop := value ≤ b
```

## Numerical facts

The proof assumes some finite numerical facts, as the proposition `Facts`, with their definitions in the namespace `Numerics`. They were checked in ball arithmetic by a generated program, which isn't shown.

Some assertions are random. `Passes d` says that those hold for a draw `d` of independent uniform numbers, whose law is `Chance.law`. Of them, `Facts` says only that they hold with probability above 10⁻⁹.

## Proof

Comments that start with `-->` or `/->` are Lean's own output: what is new in the first goal and its hypotheses before the next tactic, apart from very long entries. In them, … is a subterm that hasn't changed since that goal or hypothesis was last shown.

```lean
-- Left out here: 1511 repetitive declarations (Fn, PointHints, BlockHints, …, In).
namespace Ice.Chain
variable {C : Net3} {N : Fin 3 → Net2} {σ : Fin 3 → ℝ}
theorem h4 (I : In C N σ) : ((N 0).Z 4 8 ≤ 1.0219918 ) := (I.n0.start 1.00251318 (by norm_num [Ev]))
theorem h5 (I : In C N σ) : ((N 0).l 0 ≤ 1.00000000000000000000000205568 ) := (I.n0.l0.trans (by norm_num [Ev]))
theorem h6 (I : In C N σ) : ((N 0).n 0 8 ≤ 1.00000169014 ) := (I.n0.line I.n0.t0 (h5 I) 0.1085 1.000000000000192957 88 (by norm_num [Ev]))
theorem h7 (I : In C N σ) : ((N 0).l 2 ≤ 1.00000000000000000000034174 ) := (I.n0.l2.trans (by norm_num [Ev]))
theorem h8 (I : In C N σ) : ((N 0).n 2 8 ≤ 1.0000023284 ) := (I.n0.line I.n0.t2 (h7 I) 0.1091 1.000000000000278635 116 (by norm_num [Ev]))
theorem h9 (I : In C N σ) : ((N 0).Z 8 10 ≤ 1.000120189 ) := (I.n0.step ((N 0).swap (h4 I)) (h6 I) (h8 I) 0.3851 1.0000048452 (by norm_num [Ev]))
theorem h10 (I : In C N σ) : ((N 0).n 0 10 ≤ 1.0000000198986 ) := (I.n0.line I.n0.t0 (h5 I) 0.1085 1.000000000000192957 88 (by norm_num [Ev]))
theorem h11 (I : In C N σ) : ((N 0).n 2 10 ≤ 1.0000000277172 ) := (I.n0.line I.n0.t2 (h7 I) 0.1091 1.000000000000278635 116 (by norm_num [Ev]))
theorem h12 (I : In C N σ) : ((N 0).Z 10 12 ≤ 1.00000192405 ) := (I.n0.step ((N 0).swap (h9 I)) (h10 I) (h11 I) 0.32359 1.000000050497 (by norm_num [Ev]))
theorem h13 (I : In C N σ) : ((N 0).n 0 12 ≤ 1.000000000236544 ) := (I.n0.line I.n0.t0 (h5 I) 0.1085 1.000000000000192957 88 (by norm_num [Ev]))
theorem h14 (I : In C N σ) : ((N 0).n 2 12 ≤ 1.00000000033323 ) := (I.n0.line I.n0.t2 (h7 I) 0.1091 1.000000000000278635 116 (by norm_num [Ev]))
theorem h15 (I : In C N σ) : ((N 0).Z 12 14 ≤ 1.0000000175408 ) := (I.n0.step ((N 0).swap (h12 I)) (h13 I) (h14 I) 0.268178 1.00000000054203 (by norm_num [Ev]))
theorem h16 (I : In C N σ) : (High ((N 0).Z 14 64) ((N 0).Zm 64 14) 1.00000000000000000119649 1.00000000012869) := (I.n0.lift ((N 0).swap (h15 I)) (h7 I) 1.00000000000000000000206199 1.0000000000000000000138015 0.225799 0.00000000000201077 (by norm_num [Ev]))

-- Left out here: 51 repetitive declarations (h17, h18, h19, …, h67).
theorem h68 (I : In C N σ) : (Low3 C.Z <| 1 - 0.0000000000000000000004596 ) := (I.low3 (h67 I) _ (by norm_num [Ev]))
theorem h69 (I : In C N σ) : (C.Z 4 4 12 ≤ 3 * 1.046591 ) := (I.start (by norm_num [Ev]))
theorem h70 (I : In C N σ) : (C.Z 4 12 8 ≤ 3 * 1.095668 ) := (I.len (C.rot <| C.rot <|  (h69 I)) 0.8324 1.0114859 (by norm_num [Ev]))
theorem h71 (I : In C N σ) : (Gap (C.z 12 8) 4 0.55615 ) := (I.gap (h68 I) (C.rot <| C.rot <|  (h70 I)) 0.8324 _ (by norm_num [Ev]))
theorem h72 (I : In C N σ) : ((N 0).Z 8 12 ≤ 1.000068783 ) := (I.n0.step ((N 0).swap (h4 I)) (h6 I) (h8 I) 0.3851 1.0000048452 (by norm_num [Ev]))
theorem h73 (I : In C N σ) : ((N 2).Z 8 12 ≤ 1.000111778 ) := (I.n2.step ((N 2).swap (h47 I)) (h48 I) (h49 I) 0.43148 1.0000058445 (by norm_num [Ev]))
theorem h74 (I : In C N σ) : (C.Z 12 8 10 ≤ 3 * 1.0062167 ) := (I.step (h71 I) ((N 0).swap (h72 I)) ((N 2).swap (h73 I)) 1.00033806 (by norm_num [Ev]))
theorem h75 (I : In C N σ) : (Gap (C.z 10 12) 8 0.52991 ) := (I.gap (h68 I) (C.rot <|  (h74 I)) 0.8276 _ (by norm_num [Ev]))
theorem h76 (I : In C N σ) : (C.Z 10 12 14 ≤ 3 * 1.00033103 ) := (I.step (h75 I) (h12 I) (h55 I) 1.0000138097 (by norm_num [Ev]))
theorem h77 (I : In C N σ) : (Gap (C.z 12 14) 10 0.44874 ) := (I.gap (h68 I) (C.rot <| C.rot <|  (h76 I)) 0.8385 _ (by norm_num [Ev]))
theorem h78 (I : In C N σ) : (C.Z 12 14 64 ≤ 3 * 1.0000069845 ) := (I.step (h77 I) (h15 I) (h58 I) 1.000000109131 (by norm_num [Ev]))
theorem h79 (I : In C N σ) : ((N 2).n 0 64 ≤ 1.000000000000000000000131565 ) := (I.n2.line I.n2.t0 (h43 I) 0.150086 1.00000000000000000000000205569 1 (by norm_num [Ev]))
theorem h80 (I : In C N σ) (h : C.m 64 64 2 ≤ C.m 64 64 0 + 2 * 0.00000000000000000000000007137): ((N 2).l 2 ≤ 1.00000000000000000000090135 ) := (I.sharp h (h67 I) (h79 I) 1.0000000000000000000287772 (by norm_num [Ev]))
theorem h81 (I : In C N σ) (h : C.m 64 64 2 ≤ C.m 64 64 0 + 2 * 0.00000000000000000000000007137): (High ((N 2).Z 14 64) ((N 2).Zm 64 14) 1.0000000000000000041126 1.000000000154489) := (I.n2.lift ((N 2).swap (h58 I)) (h80 I h) 1.0000000000000000000094413 1.000000000000000000045776 0.247298 0.00000000000241388 (by norm_num [Ev]))
theorem h82 (I : In C N σ) (h : C.m 64 64 2 ≤ C.m 64 64 0 + 2 * 0.00000000000000000000000007137): (High (C.z 14 64 64) (C.Zm 64 64 14) 1.00000000000000048394 1.0000000050966) := (I.lift (C.rot <| C.rot <|  (h78 I)) (h16 I) (h81 I h) 0.848 0.8563 1.0000069846 0.37184 0.000000000079634 (by norm_num [Ev]))
theorem h83 (I : In C N σ) : (C.Z 12 4 8 ≤ 3 * 1.095668 ) := (I.len (C.rot <|  (h69 I)) 0.8324 1.0114859 (by norm_num [Ev]))

-- Left out here: 16 repetitive declarations (h84, h85, h86, …, h99).
theorem h100 (I : In C N σ) (h : C.m 64 64 2 ≤ C.m 64 64 0 + 2 * 0.00000000000000000000000007137): (ev (C.z 64 56) (C.Zm 64 56) 16 ≤ rad (C.z 64 64) ^ 14 + 0.00000000000000000285328 ) := (I.turn (h68 I) (h98 I) (h99 I h) 4 0.9445 0.080068 (by norm_num [Ev]))

-- Left out here: 13 repetitive declarations (h101, h102, h103, …, h113).
theorem fold0 (N : Net2) {q} (H : Errs N.l ⟨4437/4096, 14055/16384, 2343/2048, 1053/1024, 33/128, 11689/1048576, 79/64, 6245/16384, 5609/1024, 11243/262144, 33/128, 5298, 8231/137438953472, 11679/8796093022208, 12455/262144, 3007/9007199254740992, 5851/2251799813685248, 15145/4398046511104, 2915/68719476736, 4867/17179869184, 12095/77371252455336267181195264, 3733/39614081257132168796771975168, 5793/8192, 4, 3333/4, 11905/16384, 6779/2251799813685248, 12333/4294967296, … (the rest is mostly numbers)
theorem fold1 (N : Net2) {q} (H : Errs N.l ⟨1127/1024, 7789/8192, 9665/8192, 8463/8192, 1215/8192, 9011/524288, 8609/8192, 14539/32768, 5609/2048, 6217/131072, 1215/4096, 5188, 15453/274877906944, 11119/8796093022208, 13831/262144, 7185/36028797018963968, 3143/562949953421312, 5447/549755813888, 7463/68719476736, 7405/68719476736, 10447/38685626227668133590597632, 5507/633825300114114700748351602688, 5793/8192, 4, 10621/8, 1667/2048, 3261/562949953421312, 7063/536870912, … (the rest is mostly numbers)
theorem fold2 (N : Net2) {q} (H : Errs N.l ⟨573/512, 8523/8192, 5021/4096, 8501/8192, 9297/65536, 14855/524288, 2081/2048, 3151/8192, 1983/512, 6759/131072, 83673/262144, 3909, 9715/274877906944, 7495/4398046511104, 13721/262144, 2545/18014398509481984, 6547/1125899906842624, 10051/1099511627776, 1021/34359738368, 14845/137438953472, 5569/19342813113834066795298816, 14343/9903520314283042199192993792, 2897/4096, 4, 4413/4, 7355/8192, 6709/1125899906842624, 10831/1073741824, … (the rest is mostly numbers)
open Numerics.Prog (con priors Known cost result) in
theorem last : Facts → Upper (1.01182539809857976755117492958146200392020723) := fun F => by
  --> ⊢ Upper 1.01182539809857976755117492958146200392020723
  replace F := Numerics.Prog.Facts.same.mp F
  --> F : Numerics.Prog.Facts
  have c := F.1
  simp only [Nat.lt_one_iff, forall_eq] at c
  obtain ⟨C, N, σ, q, e, I, a0, a1, a2, h⟩ := @result ⟨F⟩ fun n _ => by interval_cases n <;> simp only [priors, c] <;> norm_num [Prior.Ok]
  --> C : Net3;  N : Fin 3 → Net2;  σ : Fin 3 → ℝ;  q : Fin 3 → Norms;  e : C.Z = Zw Numerics.Prog.uW
  --> I : SpaceIn C N σ (con 0 43);  a0 : Known (con 0) (q 0) (N 0);  a1 : Known (con 1) (q 1) (N 1)
  --> a2 : Known (con 2) (q 2) (N 2)
  --> h : cost (con 0) (q 0) (σ 0) + cost (con 1) (q 1) (σ 1) + cost (con 2) (q 2) (σ 2) ≤ 0
  simp only [Known, priors, cost, Finset.sum_range_succ, Finset.sum_range_zero, Nat.reduceAdd, c] at e I a0 a1 a2 h
  --> e : C.Z = Zw (1383687108790891485170685683324706581052481357 / 1427247692705959881058285969449495136382746624)
  --> I : SpaceIn C N σ (3181 / 309485009821345068724781056)
  clear c
  replace e : C.Z = Zw (8 / 3 / (11417981541647679048466287755595961091061972992/4151061326372674455512057049974119743157444071)) := by norm_num [e]
  replace I : In C N σ := ⟨I, a0.1, a1.1, a2.1⟩
  obtain ⟨_, _, B0, k0⟩ := fold0 _ a0.2; obtain ⟨_, _, B1, k1⟩ := fold1 _ a1.2; obtain ⟨_, _, B2, k2⟩ := fold2 _ a2.2
  --> w✝⁵ w✝⁴ : ℝ;  B0 : Strips (N 0).l (13761 / 262144) (360 * (9443 / 38685626227668133590597632)) w✝⁵ w✝⁴
  --> w✝³ w✝² : ℝ;  B1 : Strips (N 1).l (5317 / 65536) (360 * (10367 / 302231454903657293676544)) w✝³ w✝²
  --> w✝¹ w✝ : ℝ;  B2 : Strips (N 2).l (8549 / 131072) (360 * (7861 / 604462909807314587353088)) w✝¹ w✝
  have k := (I.last (x := 0.00000000000000000000000007137 ) (I.n0.tight B0 (h16 I) ((N 0).swap (h22 I)) 0.187797 0.000000000000000038233 0.00000000000000000000000000000000003163 0.0000000000000000000000000000059874 0.000000000000000000000000000104604 (by norm_num [Ev])) (I.n1.tight B1 (h38 I) ((N 1).swap (h41 I)) 0.214816 0.000000000000000038233 0.00000000000000000000000000000062459 0.0000000000000000000000000000059874 0.000000000000000000000000000104604 (by norm_num [Ev])) (I.n2.tight B2 (h54 I) ((N 2).swap (h64 I)) 0.191949 0.000000000000000038233 0.000000000000000000000000000000089781 0.0000000000000000000000000000059874 0.000000000000000000000000000104604 (by norm_num [Ev])) (fun h => I.quarter (h68 I) (h82 I h) 16 (h100 I h) (h113 I h) 0.9445 (2185/32768) (by norm_num [Ev])) (by norm_num [Ev])).1 (by push_cast; /-> ⊢ 64 * 64 * w✝ - (1 + 2185 / 32768) * (64 * 64 * w✝³) + 2185 / 32768 * (64 * 64 * w✝⁴) + 64 * 64 * (σ 2 - (1 + 2185 / 32768) * σ 1 + 2185 / 32768 * σ 0) + (1 + 2185 / 32768) * (2 * 104604e-33 + 11 * (2 * (64 * 38233e-21)) ^ 2) ≤ (1 - 2185 / 32768) * 7137e-29 -/ linarith only [k0, k1, k2, h])
  --> k : rad (C.Z 64 64) ≤ 1 + 7137e-29
  exact (upper_of (e ▸ k) 1.00000000000000000000000000001742431641 1.00000000000000000000000000111515625 (by norm_num [Ev, Finset.sum_range_succ, Nat.factorial]))
end Ice.Chain
theorem main : Facts → Upper (1.01182539809857976755117492958146200392020723) := Ice.Chain.last
```
